# HeN²⁺: fourth level: bounds proved in Lean

## Problem

I want rigorous lower and upper bounds on the fourth lowest energy level, in hartree, of HeN²⁺ with its nuclei 1.8 bohr apart, among states with the symmetry ⁴Σ⁺ (total spin 3/2, orbital angular momentum 0 about the axis, even under reflection in a plane that contains the axis). Each multiplet counts as one level. The Hamiltonian is the nonrelativistic Coulomb one, with fixed point nuclei, and the energy includes their repulsion. The Lean file below gives their positions in bohr.

## Result

The exact value is between -131.4796 and 7.7778.

## The claim in Lean 4

```lean
import Mathlib

open MeasureTheory

abbrev Space := EuclideanSpace ℝ (Fin 3)

/-- `N` quantum particles: their masses, their potential energy, and a condition on their wave function. -/
structure Particles (N : ℕ) where
  mass : Fin N → ℝ
  potential : (Fin N → Space) → ℝ
  Allowed : ((Fin N → Space) → ℝ) → Prop

def Particles.IsState {N : ℕ} (S : Particles N) (ψ : (Fin N → Space) → ℝ) : Prop :=
  ContDiff ℝ (⊤ : ℕ∞) ψ ∧ HasCompactSupport ψ ∧ S.Allowed ψ ∧ ∫ x, ψ x ^ 2 = 1

noncomputable def kinetic {N : ℕ} (mass : Fin N → ℝ) (ψ : (Fin N → Space) → ℝ)
    (x : Fin N → Space) : ℝ :=
  ∑ i, ∑ k, fderiv ℝ ψ x (Pi.single i (EuclideanSpace.single k 1)) ^ 2 / (2 * mass i)

noncomputable def Particles.energy {N : ℕ} (S : Particles N) (ψ : (Fin N → Space) → ℝ) : ℝ :=
  ∫ x, (kinetic S.mass ψ x + S.potential x * ψ x ^ 2)

noncomputable def Particles.groundEnergy {N : ℕ} (S : Particles N) : ℝ :=
  sInf (S.energy '' {ψ | S.IsState ψ})

/-- The Pauli principle for electrons, of which the first `up` have spin up and the rest spin down. -/
def Pauli {N : ℕ} (up : ℕ) (ψ : (Fin N → Space) → ℝ) : Prop :=
  ∀ i j : Fin N, i ≠ j → (i.val < up ↔ j.val < up) → ∀ x, ψ (x ∘ Equiv.swap i j) = -ψ x

/-- The Coulomb energy of electrons at `x`, among nuclei given as (charge, position). -/
noncomputable def coulomb {N : ℕ} (nuclei : List (ℝ × Space)) (x : Fin N → Space) : ℝ :=
  ∑ i, ((∑ j ∈ Finset.Iio i, 1 / ‖x i - x j‖) - (nuclei.map fun n => n.1 / ‖x i - n.2‖).sum)

/-- The Coulomb repulsion of the nuclei, with each pair counted once. -/
noncomputable def nuclearRepulsion : List (ℝ × Space) → ℝ
  | [] => 0
  | n :: rest => (rest.map fun m => n.1 * m.1 / ‖n.2 - m.2‖).sum + nuclearRepulsion rest

/-- `N` electrons, `up` of them with spin up, among fixed nuclei. -/
noncomputable def molecule (N up : ℕ) (nuclei : List (ℝ × Space)) : Particles N where
  mass _ := 1
  potential x := coulomb nuclei x + nuclearRepulsion nuclei
  Allowed := Pauli up

/-- The same particles, with a further condition on their wave function. -/
def Particles.restrict {N : ℕ} (S : Particles N) (P : ((Fin N → Space) → ℝ) → Prop) : Particles N :=
  { S with Allowed := fun ψ => S.Allowed ψ ∧ P ψ }

/-- The same particles, with `V` added to their potential energy. -/
def Particles.perturb {N : ℕ} (S : Particles N) (V : (Fin N → Space) → ℝ) : Particles N :=
  { S with potential := fun x => S.potential x + V x }

/-- The energy levels, by the min-max principle. They are counted from 0, with multiplicity. -/
noncomputable def Particles.level {N : ℕ} (S : Particles N) (k : ℕ) : ℝ :=
  sInf {E | ∃ ψ : Fin (k + 1) → (Fin N → Space) → ℝ, ∀ c : Fin (k + 1) → ℝ, ∑ a, c a ^ 2 = 1 →
    S.IsState (∑ a, c a • ψ a) ∧ S.energy (∑ a, c a • ψ a) ≤ E}

noncomputable def mean {N : ℕ} (f ψ : (Fin N → Space) → ℝ) : ℝ :=
  ∫ x, f x * ψ x ^ 2

/-- The value of `A` in the ground state, or its least value if there are several: the lower limit of
`A ψ` as the energy of `ψ` tends to the lowest. -/
noncomputable def Particles.groundValue {N : ℕ} (S : Particles N) (A : ((Fin N → Space) → ℝ) → ℝ) : ℝ :=
  sSup {a | ∃ ε > 0, ∀ ψ, S.IsState ψ → S.energy ψ ≤ S.groundEnergy + ε → a ≤ A ψ}

/-- Fock's condition that the spin can't be raised. With `Pauli up`, it makes the total spin exactly `up - N / 2`. -/
def PureSpin {N : ℕ} (up : ℕ) (ψ : (Fin N → Space) → ℝ) : Prop :=
  ∀ j : Fin N, up ≤ j.val → ∀ x, ψ x = ∑ i : Fin N with i.val < up, ψ (x ∘ Equiv.swap i j)

/-- Applying `g` to all the positions at once multiplies `ψ` by `s`. -/
def HasSign {N : ℕ} (g : Space → Space) (s : ℝ) (ψ : (Fin N → Space) → ℝ) : Prop :=
  ∀ x, ψ (g ∘ x) = s * ψ x

noncomputable def rotateAboutZ (θ : ℝ) (r : Space) : Space :=
  !₂[Real.cos θ * r 0 - Real.sin θ * r 1, Real.sin θ * r 0 + Real.cos θ * r 1, r 2]

/-- `ψ` combines only the total orbital angular momenta `m` and `-m` about the z axis. -/
def HasAxialMomentum {N : ℕ} (m : ℕ) (ψ : (Fin N → Space) → ℝ) : Prop :=
  ∀ θ x, ψ (rotateAboutZ θ ∘ x) + ψ (rotateAboutZ (-θ) ∘ x) = 2 * Real.cos (m * θ) * ψ x

noncomputable def nuclei : List (ℝ × Space) :=
  [(7, !₂[0, 0, -0.4]), (2, !₂[0, 0, 1.4])]

noncomputable def states : Particles 7 :=
  (molecule 7 5 nuclei).restrict fun ψ =>
    PureSpin 5 ψ ∧
    HasAxialMomentum 0 ψ ∧
    HasSign (fun r => !₂[r 0, -r 1, r 2]) 1 ψ

noncomputable def quantity : ℝ :=
  states.level 3

def Claim (bound : ℝ) : Prop :=
  bound ≤ quantity
```

## Numerical facts

These assertions were checked in ball arithmetic. The proof assumes them, as the proposition `Facts` about exact real numbers, with their definitions in the namespace `Numerics`. A body of `...` stands for an array in the certificate.

```python
def c(i: Nat) -> Real: ...
def en(i: Nat) -> Real:
    return -19.8939
def P(o: Nat, r: Real) -> Real:
    return sum(abs(c(o+k))*r**k for k in range(12))
def Q(o: Nat, r: Real) -> Real:
    return sum(abs(c(o+k))*((real(k)+1)*r**k) for k in range(12))
def D(o: Nat, r: Real) -> Real:
    return 1+r*P(o,r)
def w(r: Real) -> Real:
    return max(-abs(c(25)),min(abs(c(25)),c(24)-c(24)**2*r))
@table(8002)
def X(i: Nat) -> Real:
    return (real(i)/2000)**2
@table(13,8001)
def U(o: Nat, i: Nat) -> Real:
    return 1/D(o,X(i))
@table(13,8001)
def A(o: Nat, i: Nat) -> Real:
    return Q(o,X(i+1))/D(o,X(i))**2/2+P(o,X(i+1))/D(o,X(i)) if i<8000 else (6*U(o,i)+1)/X(i)
@table(8001)
def W(i: Nat) -> Real:
    return w(X(i+1)) if i<8000 else -abs(c(25))
assert all(0<=c(i) for i in range(26))
assert all((i<8000 and j<8000 and X(i+1)+X(j+1)<1.7999999) or en(0)<=6*W(i)-7*A(0,i)-2*A(12,j)-(7*U(0,i)+2*U(12,j))**2/2 for i in range(8001) for j in range(8001))
```

The certificate's arrays, by value or by size: c: 27.

## Proof

Comments that start with `-->` or `/->` are Lean's own output: what is new in the first goal and its hypotheses before the next tactic, apart from very long entries. In them, … is a subterm that hasn't changed since that goal or hypothesis was last shown.

```lean
noncomputable section
open Numerics Filter Topology
lemma P0 (o) {r:ℝ} (h:0 ≤ r) : 0 ≤ P o r := by unfold P; /-> ⊢ 0 ≤ ∑ k ∈ Finset.range 12, |c (o + k)| * r ^ k -/ positivity
lemma Q0 (o) {r:ℝ} (h:0 ≤ r) : 0 ≤ Q o r := by unfold Q; /-> ⊢ 0 ≤ ∑ k ∈ Finset.range 12, |c (o + k)| * ((↑k + 1) * r ^ k) -/ positivity
lemma D0 (o) {r:ℝ} (h:0 ≤ r) : 0<D o r := by have := P0 o h; unfold D; /-> this : 0 ≤ P o r  ⊢ 0 < 1 + r * P o r -/ positivity
def aa (o r) := Q o r/D o r^2/2+P o r/D o r
lemma cell {r:ℝ} (h:0 ≤ r) : ∃ i<8001, (i<8000 → r ≤ X (i+1)) ∧ W i ≤ w r ∧ ∀ o, 1/D o r ≤ U o i ∧ aa o r ≤ A o i := by
  have e (n:ℕ) : ∃ i ≤ n, X i ≤ r ∧ (i<n → r ≤ X (i+1)) := by
    induction n with
    --> ⊢ ∃ i ≤ 0, X i ≤ r ∧ (i < 0 → r ≤ X (i + 1))
    | zero => exact ⟨0,le_rfl,by simpa [X],by simp⟩
    | succ n ih =>
      --> ih : ∃ i ≤ n, X i ≤ r ∧ (i < n → r ≤ X (i + 1))  ⊢ ∃ i ≤ n + 1, X i ≤ r ∧ (i < n + 1 → r ≤ X (i + 1))
      obtain ⟨i,a,b,c⟩ := ih
      --> i : ℕ;  a : i ≤ n;  b : X i ≤ r;  c : i < n → r ≤ X (i + 1)
      by_cases t : X (n+1) ≤ r
      --> t : X (n + 1) ≤ r
      · exact ⟨n+1,le_rfl,t,by simp⟩
      --> t : ¬X (n + 1) ≤ r
      · exact ⟨i,by omega,b,by grind⟩
  obtain ⟨i,a,b,d⟩ := e 8000
  --> i : ℕ;  a : i ≤ 8000;  b : X i ≤ r;  d : i < 8000 → r ≤ X (i + 1)
  have x0 : 0 ≤ X i := by unfold X; /-> ⊢ 0 ≤ (↑i / 2000) ^ 2 -/ positivity
  refine ⟨i,by omega,d,?_,fun o => ?_⟩
  --> ⊢ W i ≤ w r
  · unfold W w; split_ifs with t
    --> t : i < 8000
    --> ⊢ max (-|c 25|) (min |c 25| (c 24 - c 24 ^ 2 * X (i + 1))) ≤ max (-|c 25|) (min |c 25| (c 24 - c 24 ^ 2 * r))
    · have := d t; /-> this : r ≤ X (i + 1) -/ gcongr
    --> t : ¬i < 8000  ⊢ -|c 25| ≤ max (-|c 25|) (min |c 25| (c 24 - c 24 ^ 2 * r))
    · exact le_max_left _ _
  --> o : ℕ
  have d0 := D0 o x0
  --> d0 : 0 < D o (X i)
  have d1 := D0 o h
  --> d1 : 0 < D o r
  have p0 := P0 o h
  --> p0 : 0 ≤ P o r
  have m : D o (X i) ≤ D o r := by unfold D P; /-> ⊢ 1 + X i * ∑ k ∈ Finset.range 12, |c (o + k)| * X i ^ k ≤ 1 + r * ∑ k ∈ Finset.range 12, |c (o + k)| * r ^ k -/ gcongr
  have u : 1/D o r ≤ U o i := by unfold U; /-> ⊢ 1 / D o r ≤ 1 / D o (X i) -/ gcongr
  refine ⟨u,?_⟩
  --> ⊢ aa o r ≤ A o i
  unfold aa A; split_ifs with t
  --> t : i < 8000
  --> ⊢ Q o r / D o r ^ 2 / 2 + P o r / D o r ≤ Q o (X (i + 1)) / D o (X i) ^ 2 / 2 + P o (X (i + 1)) / D o (X i)
  · have t := d t
    --> t : r ≤ X (i + 1)
    have := P0 o (h.trans t)
    --> this : 0 ≤ P o (X (i + 1))
    have := Q0 o (h.trans t)
    --> this : 0 ≤ Q o (X (i + 1))
    have : P o r ≤ P o (X (i+1)) := by unfold P; /-> ⊢ ∑ k ∈ Finset.range 12, |c (o + k)| * r ^ k ≤ ∑ k ∈ Finset.range 12, |c (o + k)| * X (i + 1) ^ k -/ gcongr
    have : Q o r ≤ Q o (X (i+1)) := by unfold Q; /-> ⊢ ∑ k ∈ Finset.range 12, |c (o + k)| * ((↑k + 1) * r ^ k) ≤ ∑ k ∈ Finset.range 12, |c (o + k)| * ((↑k + 1) * X (i + 1) ^ k) -/ gcongr
    gcongr
  --> t : ¬i < 8000  ⊢ Q o r / D o r ^ 2 / 2 + P o r / D o r ≤ (6 * U o i + 1) / X i
  have : 0 < i := by omega
  have x1 : 0<X i := by unfold X; /-> ⊢ 0 < (↑i / 2000) ^ 2 -/ positivity
  have q : Q o r ≤ 12*P o r := by
    unfold P Q; rw [Finset.mul_sum]; refine Finset.sum_le_sum fun k hk => ?_
    --> k : ℕ;  hk : k ∈ Finset.range 12  ⊢ |c (o + k)| * ((↑k + 1) * r ^ k) ≤ 12 * (|c (o + k)| * r ^ k)
    have : (k:ℝ)+1 ≤ 12 := by exact_mod_cast Finset.mem_range.1 hk
    rw [mul_left_comm]; /-> ⊢ (↑k + 1) * (|c (o + k)| * r ^ k) ≤ 12 * (|c (o + k)| * r ^ k) -/ gcongr
  have p : P o r/D o r ≤ 1/X i := by rw [div_le_div_iff₀ d1 x1,D]; /-> ⊢ P o r * X i ≤ 1 * (1 + r * P o r) -/ nlinarith
  calc _  ≤  12*P o r/D o r^2/2+P o r/D o r := by gcongr
    _ = (6*(1/D o r)+1)*(P o r/D o r) := by ring
    _  ≤  (6*U o i+1)*(1/X i) := mul_le_mul (by linarith) p (by positivity) (by unfold U; /-> ⊢ 0 ≤ 6 * (1 / D o (X i)) + 1 -/ positivity)
    _ = _ := by ring
lemma grid (h:Facts) {r s:ℝ} (a:0 ≤ r) (b:0 ≤ s) (t:1.8 ≤ r+s) : en 0 ≤ 6*w r-7*aa 0 r-2*aa 12 s-(7*(1/D 0 r)+2*(1/D 12 s))^2/2 := by
  obtain ⟨i,i1,i2,i3,i4⟩ := cell a
  --> i : ℕ;  i1 : i < 8001;  i2 : i < 8000 → r ≤ X (i + 1);  i3 : W i ≤ w r
  --> i4 : ∀ (o : ℕ), 1 / D o r ≤ U o i ∧ aa o r ≤ A o i
  obtain ⟨j,j1,j2,_,j4⟩ := cell b
  --> j : ℕ;  j1 : j < 8001;  j2 : j < 8000 → s ≤ X (j + 1);  left✝ : W j ≤ w s
  --> j4 : ∀ (o : ℕ), 1 / D o s ≤ U o j ∧ aa o s ≤ A o j
  obtain ⟨u,_⟩ := i4 0
  --> u : 1 / D 0 r ≤ U 0 i;  right✝ : aa 0 r ≤ A 0 i
  obtain ⟨v,_⟩ := j4 12
  --> v : 1 / D 12 s ≤ U 12 j;  right✝ : aa 12 s ≤ A 12 j
  have := D0 0 a
  --> this : 0 < D 0 r
  have := D0 12 b
  --> this : 0 < D 12 s
  have : (7*(1/D 0 r)+2*(1/D 12 s))^2 ≤ (7*U 0 i+2*U 12 j)^2 := by gcongr
  rcases h.2.1 i (by simpa using i1) j (by simpa using j1) with k|k
  --> k : i < 8000 ∧ j < 8000 ∧ X (i + 1) + X (j + 1) < 1.7999999
  · have : X (i+1)+X (j+1)<1.7999999 := by grind
    linarith [i2 (by tauto),j2 (by tauto)]
  --> k : en 0 ≤ 6 * W i - 7 * A 0 i - 2 * A 12 j - (7 * U 0 i + 2 * U 12 j) ^ 2 / 2
  · linarith
lemma ww {r s d:ℝ} (h:0<d) (t:d ≤ r+s) : w r+w s ≤ 1/d := by
  have p : 0<1/d := by positivity
  have : 2*c 24-c 24^2*d ≤ 1/d := by rw [le_div_iff₀ h]; /-> ⊢ (2 * c 24 - c 24 ^ 2 * d) * d ≤ 1 -/ nlinarith [sq_nonneg (c 24*d-1)]
  have := mul_le_mul_of_nonneg_left t (sq_nonneg (c 24))
  --> this : c 24 ^ 2 * d ≤ c 24 ^ 2 * (r + s)
  have := abs_nonneg (c 25)
  --> this : 0 ≤ |c 25|
  simp only [w,max_def,min_def]; /-> ⊢ ((if -|c 25| ≤ if |c 25| ≤ c 24 - c 24 ^ 2 * r then |c 25| else c 24 - c 24 ^ 2 * r then if |c 25| ≤ c 24 - c 24 ^ 2 * r then |c 25| else c 24 - c 24 ^ 2 * r else -|c 25|) + if -|c 25| ≤ if |c 25| ≤ c 24 - c 24 ^ 2 * s then |c 25| else c 24 - c 24 ^ 2 * s then if |c 25| ≤ c 24 - c 24 ^ 2 * s then |c 25| else c 24 - c 24 ^ 2 * s else -|c 25|) ≤ 1 / d -/ split_ifs <;> linarith
abbrev CC := Fin 7 → Space
def ee (i:Fin 7) (k:Fin 3) : CC := Pi.single i (EuclideanSpace.single k 1)
def rr (e:ℝ) (y:Space) := √(∑ k, y k^2+e)
lemma rr0 {e} (h:0<e) (y) : 0<rr e y := by unfold rr; positivity
lemma ns (y:Space) : ∑ k, y k^2=‖y‖^2 := by simp [EuclideanSpace.norm_sq_eq]
lemma rr1 {e} (h:0<e) (y) : ‖y‖ ≤ rr e y := Real.le_sqrt_of_sq_le (by rw [ns]; linarith)
def ff (o:ℕ) (e:ℝ) (y:Space) : Space := (rr e y*D o (rr e y))⁻¹ • y
def dd (o e) (y:Space) (k:Fin 3) := (rr e y*D o (rr e y))⁻¹-y k^2*((D o (rr e y)+rr e y*Q o (rr e y))/(rr e y^3*D o (rr e y)^2))
lemma fn {e} (h:0<e) (o y) : ‖ff o e y‖ ≤ 1/D o (rr e y) := by
  have a := rr0 h y
  --> a : 0 < rr e y
  have := D0 o a.le
  --> this : 0 < D o (rr e y)
  rw [ff,norm_smul,Real.norm_of_nonneg (by positivity)]
  --> ⊢ (rr e y * D o (rr e y))⁻¹ * ‖y‖ ≤ 1 / D o (rr e y)
  field_simp; /-> ⊢ ‖y‖ ≤ rr e y -/ exact rr1 h y
lemma ds {e} (h:0<e) (o y) : 2*(1/rr e y-aa o (rr e y)) ≤ ∑ k, dd o e y k := by
  have a := rr0 h y
  --> a : 0 < rr e y
  have := D0 o a.le
  --> this : 0 < D o (rr e y)
  have := Q0 o a.le
  --> this : 0 ≤ Q o (rr e y)
  simp only [dd,Finset.sum_sub_distrib,←Finset.sum_mul,ns]
  --> ⊢ 2 * (1 / rr e y - aa o (rr e y)) ≤ ∑ x, (rr e y * D o (rr e y))⁻¹ - ‖y‖ ^ 2 * ((D o (rr e y) + rr e y * Q o (rr e y)) / (rr e y ^ 3 * D o (rr e y) ^ 2))
  grw [rr1 h y]
  --> ⊢ 2 * (1 / rr e y - aa o (rr e y)) ≤ ∑ x, (rr e y * D o (rr e y))⁻¹ - rr e y ^ 2 * …
  apply le_of_eq; simp only [aa,Fin.sum_univ_three]; field_simp; unfold D; /-> ⊢ 2 * (1 + rr e y * P o (rr e y)) ^ 2 - rr e y * (Q o (rr e y) + 2 * (1 + rr e y * P o (rr e y)) * P o (rr e y)) = (1 + rr e y * P o (rr e y)) * (1 + 1 + 1) - (1 + rr e y * P o (rr e y) + rr e y * Q o (rr e y)) -/ ring
lemma fc {e} (h:0<e) (o p i k) : ContDiff ℝ 1 fun x:CC => ff o e (x i-p) k := by
  have a : ContDiff ℝ 1 fun x:CC => rr e (x i-p) := ContDiff.sqrt (by fun_prop) (fun x => by positivity)
  refine ContDiff.mul (ContDiff.inv ?_ fun x => (mul_pos (rr0 h _) (D0 o (rr0 h _).le)).ne') (by fun_prop)
  --> ⊢ ContDiff ℝ 1 fun x => rr e (x i - p) * D o (rr e (x i - p))
  unfold D P; /-> ⊢ ContDiff ℝ 1 fun x => rr e (x i - p) * (1 + rr e (x i - p) * ∑ k ∈ Finset.range 12, |c (o + k)| * rr e (x i - p) ^ k) -/ fun_prop
lemma fd {e} (h:0<e) (o p i k) (x:CC) : HasDerivAt (fun t:ℝ => ff o e ((x+t • ee i k) i-p) k) (dd o e (x i-p) k) 0 := by
  have a (l) : HasDerivAt (fun t:ℝ => ((x+t • ee i k) i-p) l) (if l=k then 1 else 0) 0 := by
    simpa [ee] using (((hasDerivAt_id' (0:ℝ)).mul_const (if l=k then (1:ℝ) else 0)).const_add (x i l)).sub_const (p l)
  have b : HasDerivAt (fun t:ℝ => rr e ((x+t • ee i k) i-p)) ((x i-p) k/rr e (x i-p)) 0 := by
    refine (((HasDerivAt.fun_sum (u:=Finset.univ) fun l _ => (a l).fun_pow 2).add_const e).sqrt (by positivity)).congr_deriv ?_
    --> ⊢ (∑ i_1, ↑2 * ((x + 0 • ee i k) i - p).ofLp i_1 ^ (2 - 1) * if i_1 = k then 1 else 0) / (2 * √(∑ i_1, ((x + 0 • ee i k) i - p).ofLp i_1 ^ 2 + e)) = (x i - p).ofLp k / rr e (x i - p)
    simp [rr]; /-> ⊢ 2 * ((x i).ofLp k - p.ofLp k) / (2 * √(∑ x_1, ((x i).ofLp x_1 - p.ofLp x_1) ^ 2 + e)) = ((x i).ofLp k - p.ofLp k) / √(∑ k, ((x i).ofLp k - p.ofLp k) ^ 2 + e) -/ ring
  have d (r) : HasDerivAt (D o) (Q o r) r := by
    have : D o=fun r => 1+∑ k∈Finset.range 12, |c (o+k)| * r^(k+1) := by
      ext r; simp only [D,P,Finset.mul_sum]; congr 1; /-> ⊢ ∑ i ∈ Finset.range 12, r * (|c (o + i)| * r ^ i) = ∑ k ∈ Finset.range 12, |c (o + k)| * r ^ (k + 1) -/ exact Finset.sum_congr rfl fun _ _ => by ring
    rw [this]; refine (HasDerivAt.fun_sum fun k _ => HasDerivAt.const_mul _ ?_).const_add 1
    --> a : ∀ (l : Fin 3), HasDerivAt (fun t => ((x + t • ee i k✝) i - p).ofLp l) (if l = k✝ then 1 else 0) 0
    --> b : HasDerivAt (fun t => rr e ((x + t • ee i k✝) i - p)) ((x i - p).ofLp k✝ / rr e (x i - p)) 0
    --> k : ℕ;  x✝ : k ∈ Finset.range 12  ⊢ HasDerivAt (fun y => y ^ (k + 1)) ((↑k + 1) * r ^ k) r
    simpa using hasDerivAt_pow (k+1) r
  have r := rr0 h (x i-p)
  --> r : 0 < rr e (x i - p)
  have := D0 o r.le
  --> this : 0 < D o (rr e (x i - p))
  refine (((b.fun_mul ((d _).comp 0 b)).fun_inv (mul_pos (rr0 h _) (D0 o (rr0 h _).le)).ne').fun_mul (a k)).congr_deriv ?_
  simp [dd]; field_simp; /-> ⊢ ((x i).ofLp k - p.ofLp k) ^ 2 * (-(rr e (x i - p) * Q o (rr e (x i - p))) + -D o (rr e (x i - p))) + rr e (x i - p) ^ 2 * D o (rr e (x i - p)) = rr e (x i - p) ^ 2 * D o (rr e (x i - p)) - ((x i).ofLp k - p.ofLp k) ^ 2 * (D o (rr e (x i - p)) + rr e (x i - p) * Q o (rr e (x i - p))) -/ ring
lemma ic {ψ f:CC→ℝ} (s:states.IsState ψ) (h:Continuous f) : Integrable fun x => f x*ψ x :=
  (h.mul s.1.continuous).integrable_of_hasCompactSupport s.2.1.mul_left
lemma i2 {ψ f:CC→ℝ} (s:states.IsState ψ) (h:Continuous f) : Integrable fun x => f x*ψ x^2 := by
  simpa [sq,mul_assoc] using ic s (h.mul s.1.continuous)
lemma ibp {ψ f g:CC→ℝ} (s:states.IsState ψ) (v:CC) (h:ContDiff ℝ 1 f) (d:∀ x, HasLineDerivAt ℝ f (g x) x v) : ∃ z:CC→ℝ, Integrable z ∧ ∫ x,z x=0 ∧ ∀ x,(g x-f x^2)*ψ x^2/2+z x ≤ fderiv ℝ ψ x v^2/2 := by
  have df := h.differentiable (by simp)
  --> df : Differentiable ℝ f
  have dp := s.1.differentiable (by simp)
  --> dp : Differentiable ℝ ψ
  have e (x) : g x=fderiv ℝ f x v := (d x).unique ((df x).hasFDerivAt.hasLineDerivAt v)
  have q (x) : fderiv ℝ (fun x => ψ x^2) x v=2*fderiv ℝ ψ x v*ψ x := by
    rw [((dp x).hasFDerivAt.pow 2).fderiv]; simp; /-> ⊢ 2 * ψ x * (fderiv ℝ ψ x) v = 2 * (fderiv ℝ ψ x) v * ψ x -/ ring
  have c1 := h.continuous_fderiv (by simp)
  --> c1 : Continuous (fderiv ℝ f)
  have c2 := s.1.continuous_fderiv (by simp)
  --> c2 : Continuous (fderiv ℝ ψ)
  have c3 := h.continuous
  --> c3 : Continuous f
  have a := i2 (f:=fun x => fderiv ℝ f x v) s (by fun_prop)
  --> a : Integrable (fun x => (fderiv ℝ f x) v * ψ x ^ 2) volume
  have b : Integrable fun x => f x*fderiv ℝ (fun x => ψ x^2) x v := by
    simp only [q,←mul_assoc]; /-> ⊢ Integrable (fun x => f x * 2 * (fderiv ℝ ψ x) v * ψ x) volume -/ exact ic s (by fun_prop)
  have := integral_mul_fderiv_eq_neg_fderiv_mul_of_integrable a b (i2 s c3) (fun x _ => df x) (fun x _ => (dp x).pow 2)
  --> this : ∫ (x : CC), f x * (fderiv ℝ (fun x => ψ x ^ 2) x) v = -∫ (x : CC), (fderiv ℝ f x) v * ψ x ^ 2
  refine ⟨_,(a.add b).div_const (-2),?_,fun x => ?_⟩
  --> ⊢ ∫ (x : CC), ((fun x => (fderiv ℝ f x) v * ψ x ^ 2) + fun x => f x * (fderiv ℝ (fun x => ψ x ^ 2) x) v) x / -2 = 0
  · rw [integral_div,integral_add' a b,this]; /-> ⊢ ((∫ (a : CC), (fderiv ℝ f a) v * ψ a ^ 2) + -∫ (x : CC), (fderiv ℝ f x) v * ψ x ^ 2) / -2 = 0 -/ simp
  --> x : CC
  --> ⊢ (g x - f x ^ 2) * ψ x ^ 2 / 2 + ((fun x => (fderiv ℝ f x) v * ψ x ^ 2) + fun x => f x * (fderiv ℝ (fun x => ψ x ^ 2) x) v) x / -2 ≤ (fderiv ℝ ψ x) v ^ 2 / 2
  · simp only [Pi.add_apply,q,e]; /-> ⊢ ((fderiv ℝ f x) v - f x ^ 2) * ψ x ^ 2 / 2 + ((fderiv ℝ f x) v * ψ x ^ 2 + f x * (2 * (fderiv ℝ ψ x) v * ψ x)) / -2 ≤ (fderiv ℝ ψ x) v ^ 2 / 2 -/ nlinarith [sq_nonneg (fderiv ℝ ψ x v+f x*ψ x)]
lemma ci {ψ} (s:states.IsState ψ) (i p) : Integrable fun x:CC => 1/‖x i-p‖*ψ x^2 := by
  obtain ⟨R,hR⟩ := s.2.1.isCompact.isBounded.subset_ball (fun _ => p)
  --> R : ℝ;  hR : tsupport ψ ⊆ Metric.ball (fun x => p) R
  have a : IntegrableOn (fun y:Space => 1/‖y‖) (Metric.ball 0 R) := by
    apply integrableOn_ball_of_norm_le_rpow (C:=1) (α:=1)
    --> ⊢ 1 < ↑(Module.finrank ℝ Space)
    all_goals first | exact Measurable.aestronglyMeasurable (by fun_prop) | simp [Real.rpow_neg_one]
  haveI : IsFiniteMeasure (volume.restrict (Metric.ball (0:Space) R)) := isFiniteMeasure_restrict.2 measure_ball_lt_top.ne
  have b := integrable_comp_eval (μ:=fun _:Fin 7 => volume.restrict (Metric.ball (0:Space) R)) (i:=i) a
  --> b : Integrable (fun x => 1 / ‖x i‖) (Measure.pi fun x => volume.restrict (Metric.ball 0 R))
  rw [←Measure.restrict_pi_pi] at b
  --> b : Integrable (fun x => 1 / ‖x i‖) ((Measure.pi fun x => volume).restrict (Set.univ.pi fun i => Metric.ball 0 R))
  have d := ((measurePreserving_sub_right (volume:Measure CC) (fun _ => p)).integrableOn_comp_preimage (MeasurableEquiv.subRight _).measurableEmbedding).2 b
  --> d : IntegrableOn ((fun x => 1 / ‖x i‖) ∘ fun x => x - fun x => p) ((fun x => x - fun x => p) ⁻¹' Set.univ.pi fun i => Metric.ball 0 R) volume
  have d : IntegrableOn (fun x:CC => 1/‖x i-p‖) (tsupport ψ) := d.mono_set fun x hx j _ =>
    mem_ball_zero_iff.2 ((norm_le_pi_norm _ j).trans_lt (mem_ball_iff_norm.1 (hR hx)))
  refine (d.mul_continuousOn (s.1.continuous.pow 2).continuousOn s.2.1).integrable_of_forall_notMem_eq_zero fun x hx => ?_
  --> x : CC;  hx : x ∉ tsupport ψ  ⊢ 1 / ‖x i - p‖ * (ψ ^ 2) x = 0
  simp [image_eq_zero_of_notMem_tsupport hx]
def er (ψ:CC→ℝ) (i:Fin 7) (p e) (x:CC) := 1/rr e (x i-p)*ψ x^2-1/‖x i-p‖*ψ x^2
lemma ri {ψ e} (s:states.IsState ψ) (h:0<e) (i p) : Integrable fun x:CC => 1/rr e (x i-p)*ψ x^2 :=
  i2 s (continuous_const.div (by unfold rr; fun_prop) fun x => (rr0 h _).ne')
lemma el {ψ} (s:states.IsState ψ) (i p) : Tendsto (fun e => ∫ x,er ψ i p e x) (𝓝[>] 0) (𝓝 0) := by
  have n : ∀ᵐ x:CC, 0<‖x i-p‖ := (Measure.ae_eval_ne (fun _:Fin 7 => (volume:Measure Space)) i p).mono fun x h => norm_pos_iff.2 (sub_ne_zero.2 h)
  have v : ∀ᶠ e:ℝ in 𝓝[>] 0,0<e := self_mem_nhdsWithin
  have : Tendsto (fun e => ∫ x:CC,1/rr e (x i-p)*ψ x^2) (𝓝[>] 0) (𝓝 (∫ x:CC,1/‖x i-p‖*ψ x^2)) := by
    refine tendsto_integral_filter_of_dominated_convergence _ (v.mono fun e h => (ri s h i p).1) (v.mono fun e h => n.mono fun x t => ?_) (ci s i p) (n.mono fun x t => ?_)
    --> e : ℝ;  h : 0 < e;  x : CC;  t : 0 < ‖x i - p‖
    --> ⊢ ‖1 / rr e (x i - p) * ψ x ^ 2‖ ≤ 1 / ‖x i - p‖ * ψ x ^ 2
    · have := rr0 h (x i-p)
      --> this : 0 < rr e (x i - p)
      rw [Real.norm_of_nonneg (by positivity)]; gcongr; /-> ⊢ ‖x i - p‖ ≤ rr e (x i - p) -/ exact rr1 h _
    --> x : CC;  t : 0 < ‖x i - p‖
    --> ⊢ Tendsto (fun n => 1 / rr n (x i - p) * ψ x ^ 2) (𝓝[>] 0) (𝓝 (1 / ‖x i - p‖ * ψ x ^ 2))
    · refine (tendsto_const_nhds.div (tendsto_nhdsWithin_of_tendsto_nhds ?_) t.ne').mul_const _
      --> ⊢ Tendsto (fun n => rr n (x i - p)) (𝓝 0) (𝓝 ‖x i - p‖)
      exact Continuous.tendsto' (by unfold rr; fun_prop) _ _ (by rw [rr,ns]; /-> ⊢ √(‖x i - p‖ ^ 2 + 0) = ‖x i - p‖ -/ simp)
  exact (tendsto_sub_nhds_zero_iff.2 this).congr' (v.mono fun e h => (integral_sub (ri s h i p) (ci s i p)).symm)
def pa : Space := !₂[0,0,-0.4]
def pb : Space := !₂[0,0,1.4]
lemma ab : ‖pa-pb‖=1.8 := by
  rw [←sq_eq_sq₀ (norm_nonneg _) (by norm_num),←ns]; simp [pa,pb,Fin.sum_univ_three]; /-> ⊢ (-0.4 - 1.4) ^ 2 = 1.8 ^ 2 -/ norm_num
def VV (p q:Space) (x:CC) := ∑ i,((∑ j∈Finset.Iio i,1/‖x i-x j‖)-(7/‖x i-p‖+2/‖x i-q‖))
lemma pot (x) : states.potential x=VV pa pb x+70/9 := by
  change coulomb [(7,pa),(2,pb)] x+nuclearRepulsion [(7,pa),(2,pb)]=_
  --> ⊢ coulomb [(7, pa), (2, pb)] x + nuclearRepulsion [(7, pa), (2, pb)] = VV pa pb x + 70 / 9
  norm_num [coulomb,nuclearRepulsion,ab,VV]
def KK (ψ:CC→ℝ) (x) := ∑ i,∑ k,fderiv ℝ ψ x (ee i k)^2/2
lemma ene (ψ) : states.energy ψ=∫ x,KK ψ x+(VV pa pb x+70/9)*ψ x^2 := by
  simp only [Particles.energy,pot]; /-> ⊢ ∫ (x : Fin 7 → Space), kinetic states.mass ψ x + (VV pa pb x + 70 / 9) * ψ x ^ 2 = … -/ simp [kinetic,KK,ee,states,Particles.restrict,molecule]
lemma one (h:Facts) {ψ e} (s:states.IsState ψ) (t:0<e) (i) : ∃ z:CC→ℝ, Integrable z ∧ ∫ x,z x=7*(∫ x,er ψ i pa e x)+2*(∫ x,er ψ i pb e x) ∧ ∀ x,z x+(en 0-6*w (rr e (x i-pa))+(7/‖x i-pa‖+2/‖x i-pb‖))*ψ x^2 ≤ ∑ k,fderiv ℝ ψ x (ee i k)^2/2 := by
  choose z a b d using fun k => ibp (f:=fun x => 7*ff 0 e (x i-pa) k+2*ff 12 e (x i-pb) k) s (ee i k) ((contDiff_const.mul (fc t ..)).add (contDiff_const.mul (fc t ..))) (fun x => ((fd t 0 pa i k x).const_mul 7).add ((fd t 12 pb i k x).const_mul 2))
  --> z : Fin 3 → CC → ℝ;  a : ∀ (k : Fin 3), Integrable (z k) volume
  --> b : ∀ (k : Fin 3), ∫ (x : CC), z k x = 0
  --> d : ∀ (k : Fin 3) (x : CC), (7 * dd 0 e (x i - pa) k + 2 * dd 12 e (x i - pb) k - (7 * (ff 0 e (x i - pa)).ofLp k + 2 * (ff 12 e (x i - pb)).ofLp k) ^ 2) * ψ x ^ 2 / 2 + z k x ≤ (fderiv ℝ ψ x) (ee i k) ^ 2 / 2
  have I (p) (n:ℝ) : Integrable fun x => n*er ψ i p e x := ((ri s t i p).sub (ci s i p)).const_mul n
  have J := integrable_finset_sum Finset.univ fun k _ => a k
  --> J : Integrable (fun a => ∑ i, z i a) volume
  have K := (I pa 7).add (I pb 2)
  --> K : Integrable ((fun x => 7 * er ψ i pa e x) + fun x => 2 * er ψ i pb e x) volume
  refine ⟨_,J.add K,?_,fun x => ?_⟩
  --> ⊢ ∫ (x : CC), ((fun a => ∑ i, z i a) + ((fun x => 7 * er ψ i pa e x) + fun x => 2 * er ψ i pb e x)) x = …
  · rw [integral_add' J K,integral_add' (I ..) (I ..),integral_finset_sum _ fun k _ => a k]; /-> ⊢ ∑ i, ∫ (a : CC), z i a ∂volume + ((∫ (a : CC), 7 * er ψ i pa e a) + ∫ (a : CC), 2 * er ψ i pb e a) = … -/ simp [b,integral_const_mul]
  --> x : CC
  --> ⊢ ((fun a => ∑ i, z i a) + ((fun x => 7 * er ψ i pa e x) + fun x => 2 * er ψ i pb e x)) x + … ≤ …
  have g := grid h (rr0 t (x i-pa)).le (rr0 t (x i-pb)).le (by
    --> ⊢ 1.8 ≤ rr e (x i - pa) + rr e (x i - pb)
    have := dist_triangle_left pa pb (x i)
    --> this : dist pa pb ≤ dist (x i) pa + dist (x i) pb
    simp only [dist_eq_norm,ab] at this; /-> this : 1.8 ≤ ‖x i - pa‖ + ‖x i - pb‖ -/ linarith [rr1 t (x i-pa),rr1 t (x i-pb)])
  --> g : en 0 ≤ 6 * w (rr e (x i - pa)) - 7 * aa 0 (rr e (x i - pa)) - 2 * aa 12 (rr e (x i - pb)) - (7 * (1 / D 0 (rr e (x i - pa))) + 2 * (1 / D 12 (rr e (x i - pb)))) ^ 2 / 2
  have n : ‖(7:ℝ) • ff 0 e (x i-pa)+(2:ℝ) • ff 12 e (x i-pb)‖ ≤ 7*(1/D 0 (rr e (x i-pa)))+2*(1/D 12 (rr e (x i-pb))) := by
    grw [norm_add_le,norm_smul,norm_smul,fn t,fn t]; /-> ⊢ ‖7‖ * (1 / D 0 (rr e (x i - pa))) + ‖2‖ * (1 / D 12 (rr e (x i - pb))) ≤ … -/ simp
  have n := pow_le_pow_left₀ (norm_nonneg _) n 2
  --> n : … ^ 2 ≤ (7 * (1 / D 0 (rr e (x i - pa))) + 2 * (1 / D 12 (rr e (x i - pb)))) ^ 2
  have u := ds t 0 (x i-pa)
  --> u : 2 * (1 / rr e (x i - pa) - aa 0 (rr e (x i - pa))) ≤ ∑ k, dd 0 e (x i - pa) k
  have v := ds t 12 (x i-pb)
  --> v : 2 * (1 / rr e (x i - pb) - aa 12 (rr e (x i - pb))) ≤ ∑ k, dd 12 e (x i - pb) k
  simp only [←ns,Fin.sum_univ_three,Pi.add_apply,PiLp.add_apply,PiLp.smul_apply,smul_eq_mul,er] at n u v ⊢
  --> n : (7 * (ff 0 e (x i - pa)).ofLp 0 + 2 * (ff 12 e (x i - pb)).ofLp 0) ^ 2 + (7 * (ff 0 e (x i - pa)).ofLp 1 + 2 * (ff 12 e (x i - pb)).ofLp 1) ^ 2 + (7 * (ff 0 e (x i - pa)).ofLp 2 + 2 * (ff 12 e (x i - pb)).ofLp 2) ^ 2 ≤ …
  --> u : … ≤ dd 0 e (x i - pa) 0 + dd 0 e (x i - pa) 1 + dd 0 e (x i - pa) 2
  --> v : … ≤ dd 12 e (x i - pb) 0 + dd 12 e (x i - pb) 1 + dd 12 e (x i - pb) 2
  --> ⊢ z 0 x + z 1 x + z 2 x + (7 * (1 / rr e (x i - pa) * ψ x ^ 2 - 1 / ‖x i - pa‖ * ψ x ^ 2) + 2 * (1 / rr e (x i - pb) * ψ x ^ 2 - 1 / ‖x i - pb‖ * ψ x ^ 2)) + … ≤ (fderiv ℝ ψ x) (ee i 0) ^ 2 / 2 + (fderiv ℝ ψ x) (ee i 1) ^ 2 / 2 + (fderiv ℝ ψ x) (ee i 2) ^ 2 / 2
  linear_combination d 0 x+d 1 x+d 2 x+ψ x^2*(g+n/2+7/2*u+v)
lemma ane (i j:Fin 7) : ∀ᵐ x:CC, i≠j → x i-x j≠0 := by
  by_cases h:i=j
  --> h : i = j
  · simp [h]
  --> h : ¬i = j
  let L : CC→ₗ[ℝ] Space := {toFun:=fun x => x i-x j, map_add':=fun x y => by simp only [Pi.add_apply]; abel, map_smul':=by simp [smul_sub]}
  have := Measure.addHaar_submodule volume L.ker (fun t => by
    --> t : L.ker = ⊤  ⊢ False
    have m : ee i 0∈L.ker := by rw [t]; /-> ⊢ ee i 0 ∈ ⊤ -/ trivial
    simp [L,ee,Ne.symm h] at m)
  --> this : volume ↑L.ker = 0
  exact (measure_eq_zero_iff_ae_notMem.1 this).mono fun x a _ => a
lemma i1 {ψ} (s:states.IsState ψ) (b:ℝ) : Integrable fun x => b*ψ x^2 := i2 s continuous_const
lemma low (h:Facts) (ψ) (s:states.IsState ψ) (B:ℝ) (b0:B ≤ 0) (b1:B ≤ 7*en 0+70/9) : B ≤ states.energy ψ := by
  rw [ene]
  --> ⊢ B ≤ ∫ (x : CC), KK ψ x + (VV pa pb x + 70 / 9) * ψ x ^ 2
  by_cases I : Integrable fun x => KK ψ x+(VV pa pb x+70/9)*ψ x^2
  swap
  --> I : ¬Integrable (fun x => KK ψ x + (VV pa pb x + 70 / 9) * ψ x ^ 2) volume
  · rwa [integral_undef I]
  --> I : Integrable (fun x => KK ψ x + (VV pa pb x + 70 / 9) * ψ x ^ 2) volume
  have T := (tendsto_finset_sum Finset.univ fun i _ => ((el s i pa).const_mul 7).add ((el s i pb).const_mul 2)).add_const (7*en 0+70/9)
  --> T : Tendsto (fun x => ∑ c, ((7 * ∫ (x_1 : CC), er ψ c pa x x_1) + 2 * ∫ (x_1 : CC), er ψ c pb x x_1) + (7 * en 0 + 70 / 9)) (𝓝[>] 0) (𝓝 (∑ c, (7 * 0 + 2 * 0) + (7 * en 0 + 70 / 9)))
  refine le_trans (by simpa using b1) (le_of_tendsto T ?_)
  --> ⊢ ∀ᶠ (c : ℝ) in 𝓝[>] 0, ∑ c_1, ((7 * ∫ (x : CC), er ψ c_1 pa c x) + 2 * ∫ (x : CC), er ψ c_1 pb c x) + (7 * en 0 + 70 / 9) ≤ …
  filter_upwards [self_mem_nhdsWithin] with e (t:0<e)
  --> e : ℝ;  t : 0 < e
  --> ⊢ ∑ c, ((7 * ∫ (x : CC), er ψ c pa e x) + 2 * ∫ (x : CC), er ψ c pb e x) + (7 * en 0 + 70 / 9) ≤ …
  choose z a b d using one h s t
  --> z : Fin 7 → CC → ℝ;  a : ∀ (i : Fin 7), Integrable (z i) volume
  --> b : ∀ (i : Fin 7), ∫ (x : CC), z i x = (7 * ∫ (x : CC), er ψ i pa e x) + 2 * ∫ (x : CC), er ψ i pb e x
  --> d : ∀ (i : Fin 7) (x : CC), z i x + (en 0 - 6 * w (rr e (x i - pa)) + (7 / ‖x i - pa‖ + 2 / ‖x i - pb‖)) * ψ x ^ 2 ≤ ∑ k, (fderiv ℝ ψ x) (ee i k) ^ 2 / 2
  have J := integrable_finset_sum Finset.univ fun k _ => a k
  --> J : Integrable (fun a => ∑ i, z i a) volume
  refine le_trans ?_ (integral_mono_ae (J.add (i1 s (7*en 0+70/9))) I ?_)
  --> ⊢ … ≤ ∫ (x : CC), ((fun a => ∑ i, z i a) + fun x => (7 * en 0 + 70 / 9) * ψ x ^ 2) x
  · rw [integral_add' J (i1 s _),integral_finset_sum _ fun k _ => a k,integral_const_mul,s.2.2.2]; /-> ⊢ … ≤ ∑ i, ∫ (a : CC), z i a ∂volume + (7 * en 0 + 70 / 9) * 1 -/ simp [b]
  --> ⊢ ((fun a => ∑ i, z i a) + fun x => (7 * en 0 + 70 / 9) * ψ x ^ 2) ≤ᵐ[volume] fun x => …
  filter_upwards [ae_all_iff.2 fun i => ae_all_iff.2 (ane i)] with x n
  --> x : CC;  n : ∀ (i i_1 : Fin 7), i ≠ i_1 → x i - x i_1 ≠ 0
  --> ⊢ ((fun a => ∑ i, z i a) + fun x => (7 * en 0 + 70 / 9) * ψ x ^ 2) x ≤ KK ψ x + (VV pa pb x + 70 / 9) * ψ x ^ 2
  have u := Finset.sum_le_sum (s:=Finset.univ) fun i _ => d i x
  --> u : ∑ i, (z i x + (en 0 - 6 * w (rr e (x i - pa)) + (7 / ‖x i - pa‖ + 2 / ‖x i - pb‖)) * ψ x ^ 2) ≤ ∑ i, ∑ k, (fderiv ℝ ψ x) (ee i k) ^ 2 / 2
  have v : ∑ i,∑ j∈Finset.Iio i,(w (rr e (x i-pa))+w (rr e (x j-pa))) ≤ ∑ i,∑ j∈Finset.Iio i,1/‖x i-x j‖ := by
    gcongr with i _ j hj
    --> i : Fin 7;  a✝ : i ∈ Finset.univ;  j : Fin 7;  hj : j ∈ Finset.Iio i
    --> ⊢ w (rr e (x i - pa)) + w (rr e (x j - pa)) ≤ 1 / ‖x i - x j‖
    apply ww (norm_pos_iff.2 (n i j (Finset.mem_Iio.1 hj).ne'))
    --> ⊢ ‖x i - x j‖ ≤ rr e (x i - pa) + rr e (x j - pa)
    have := dist_triangle_right (x i) (x j) pa
    --> this : dist (x i) (x j) ≤ dist (x i) pa + dist (x j) pa
    simp only [dist_eq_norm] at this; /-> this : ‖x i - x j‖ ≤ ‖x i - pa‖ + ‖x j - pa‖ -/ linarith [rr1 t (x i-pa),rr1 t (x j-pa)]
  have q (f:Fin 7→ℝ) : ∑ i,∑ j∈Finset.Iio i,(f i+f j)=6*∑ i,f i := by
    simp only [←Finset.filter_gt_eq_Iio,Finset.sum_filter,Fin.sum_univ_seven]; simp; /-> ⊢ f 1 + f 0 + (f 2 + f 0 + (f 2 + f 1)) + (f 3 + f 0 + (f 3 + f 1) + (f 3 + f 2)) + (f 4 + f 0 + (f 4 + f 1) + (f 4 + f 2) + (f 4 + f 3)) + (f 5 + f 0 + (f 5 + f 1) + (f 5 + f 2) + (f 5 + f 3) + (f 5 + f 4)) + (f 6 + f 0 + (f 6 + f 1) + (f 6 + f 2) + (f 6 + f 3) + (f 6 + f 4) + (f 6 + f 5)) = 6 * (f 0 + f 1 + f 2 + f 3 + f 4 + f 5 + f 6) -/ ring
  rw [q] at v
  --> v : 6 * ∑ i, w (rr e (x i - pa)) ≤ ∑ i, ∑ j < i, 1 / ‖x i - x j‖
  simp only [Pi.add_apply,KK,VV,Fin.sum_univ_seven] at u v ⊢
  --> v : 6 * (w (rr e (x 0 - pa)) + w (rr e (x 1 - pa)) + w (rr e (x 2 - pa)) + w (rr e (x 3 - pa)) + w (rr e (x 4 - pa)) + w (rr e (x 5 - pa)) + w (rr e (x 6 - pa))) ≤ ∑ j < 0, 1 / ‖x 0 - x j‖ + ∑ j < 1, 1 / ‖x 1 - x j‖ + ∑ j < 2, 1 / ‖x 2 - x j‖ + ∑ j < 3, 1 / ‖x 3 - x j‖ + ∑ j < 4, 1 / ‖x 4 - x j‖ + ∑ j < 5, 1 / ‖x 5 - x j‖ + ∑ j < 6, 1 / ‖x 6 - x j‖
  --> ⊢ (long)
  linear_combination u+ψ x^2*v
def RR (x:CC) := ∑ i,∑ j∈Finset.Iio i,1/‖x i-x j‖
def NN (x:CC) := ∑ i,(7/‖x i-pa‖+2/‖x i-pb‖)
lemma vv (x) : VV pa pb x=RR x-NN x := Finset.sum_sub_distrib ..
lemma ni {ψ} (s:states.IsState ψ) : Integrable fun x => NN x*ψ x^2 := by
  simp only [NN,Finset.sum_mul]
  --> ⊢ Integrable (fun x => ∑ i, (7 / ‖x i - pa‖ + 2 / ‖x i - pb‖) * ψ x ^ 2) volume
  exact integrable_finset_sum _ fun i _ => (((ci s i pa).const_mul 7).add ((ci s i pb).const_mul 2)).congr (.of_forall fun x => by simp only [Pi.add_apply]; /-> i : Fin 7;  x✝ : i ∈ Finset.univ;  x : CC  ⊢ 7 * (1 / ‖x i - pa‖ * ψ x ^ 2) + 2 * (1 / ‖x i - pb‖ * ψ x ^ 2) = (7 / ‖x i - pa‖ + 2 / ‖x i - pb‖) * ψ x ^ 2 -/ ring)
def GG (ψ x) := KK ψ x+RR x*ψ x^2
lemma spl {ψ} (s:states.IsState ψ) : (Integrable (GG ψ) → states.energy ψ=(∫ x,GG ψ x)+(70/9-∫ x,NN x*ψ x^2)) ∧ (¬Integrable (GG ψ) → states.energy ψ=0) := by
  have e : states.energy ψ=∫ x,GG ψ x+(70/9*ψ x^2-NN x*ψ x^2) := by
    rw [ene]; congr 1; ext x; rw [vv,GG]; /-> x : CC  ⊢ KK ψ x + (RR x - NN x + 70 / 9) * ψ x ^ 2 = KK ψ x + RR x * ψ x ^ 2 + (70 / 9 * ψ x ^ 2 - NN x * ψ x ^ 2) -/ ring
  have J : Integrable fun x => 70/9*ψ x^2-NN x*ψ x^2 := (i1 s _).sub (ni s)
  rw [e]; refine ⟨fun I => ?_,fun I => integral_undef fun K => I ((integrable_add_iff_integrable_left' J).1 K)⟩
  --> I : Integrable (GG ψ) volume  ⊢ ∫ (x : CC), GG ψ x + (70 / 9 * ψ x ^ 2 - NN x * ψ x ^ 2) = …
  rw [integral_add I J,integral_sub (i1 s _) (ni s),integral_const_mul,s.2.2.2,mul_one]
def sc (l:ℝ) (ψ:CC→ℝ) (x:CC) := √(l^21)*ψ (l • x)
lemma isc {l:ℝ} (h:0<l) (f:CC→ℝ) : ∫ x,l^21*f (l • x)=∫ x,f x := by
  have : Module.finrank ℝ CC=21 := by simp [Module.finrank_pi_fintype]
  rw [integral_const_mul,Measure.integral_comp_smul,this,abs_of_pos (by positivity),smul_eq_mul]; /-> ⊢ l ^ 21 * ((l ^ 21)⁻¹ * ∫ (x : CC), f x) = ∫ (x : CC), f x -/ field_simp
lemma ss {l ψ} (h:0<l) (s:states.IsState ψ) : states.IsState (sc l ψ) := by
  obtain ⟨a,b,⟨p,q,r,t⟩,n⟩ := s
  --> a : ContDiff ℝ (↑⊤) ψ;  b : HasCompactSupport ψ;  n : ∫ (x : Fin 7 → Space), ψ x ^ 2 = 1
  --> p : (molecule 7 5 nuclei).Allowed ψ;  q : PureSpin 5 ψ;  r : HasAxialMomentum 0 ψ
  --> t : HasSign (fun r => !₂[r.ofLp 0, -r.ofLp 1, r.ofLp 2]) 1 ψ
  refine ⟨by unfold sc; fun_prop,(b.comp_smul h.ne').mul_left,⟨?_,?_,?_,?_⟩,?_⟩
  --> ⊢ (molecule 7 5 nuclei).Allowed (sc l ψ)
  · intro i j u v x; unfold sc; rw [←mul_neg,←p i j u v]; /-> i j : Fin 7;  u : i ≠ j;  v : ↑i < 5 ↔ ↑j < 5;  x : Fin 7 → Space  ⊢ √(l ^ 21) * ψ (l • x ∘ ⇑(Equiv.swap i j)) = √(l ^ 21) * ψ ((l • x) ∘ ⇑(Equiv.swap i j)) -/ rfl
  --> ⊢ PureSpin 5 (sc l ψ)
  · intro j u x; unfold sc; rw [q j u (l • x),Finset.mul_sum]; /-> j : Fin 7;  u : 5 ≤ ↑j;  x : Fin 7 → Space  ⊢ ∑ i with ↑i < 5, √(l ^ 21) * ψ ((l • x) ∘ ⇑(Equiv.swap i j)) = ∑ i with ↑i < 5, √(l ^ 21) * ψ (l • x ∘ ⇑(Equiv.swap i j)) -/ rfl
  --> ⊢ HasAxialMomentum 0 (sc l ψ)
  · intro θ x
    --> θ : ℝ;  x : Fin 7 → Space
    --> ⊢ sc l ψ (rotateAboutZ θ ∘ x) + sc l ψ (rotateAboutZ (-θ) ∘ x) = 2 * Real.cos (↑0 * θ) * sc l ψ x
    have e (θ) : l • (rotateAboutZ θ ∘ x)=rotateAboutZ θ ∘ (l • x) := by
      ext i k; /-> i : Fin 7;  k : Fin 3  ⊢ ((l • rotateAboutZ θ ∘ x) i).ofLp k = ((rotateAboutZ θ ∘ (l • x)) i).ofLp k -/ fin_cases k <;> simp [rotateAboutZ] <;> ring
    simp only [sc,e]; /-> ⊢ √(l ^ 21) * ψ (rotateAboutZ θ ∘ (l • x)) + √(l ^ 21) * ψ (rotateAboutZ (-θ) ∘ (l • x)) = 2 * Real.cos (↑0 * θ) * (√(l ^ 21) * ψ (l • x)) -/ linear_combination √(l^21)*r θ (l • x)
  --> ⊢ HasSign (fun r => !₂[r.ofLp 0, -r.ofLp 1, r.ofLp 2]) 1 (sc l ψ)
  · intro x; unfold sc; rw [mul_left_comm,←t (l • x)]; congr 2
    --> x : Fin 7 → Space
    --> ⊢ l • (fun r => !₂[r.ofLp 0, -r.ofLp 1, r.ofLp 2]) ∘ x = (fun r => !₂[r.ofLp 0, -r.ofLp 1, r.ofLp 2]) ∘ (l • x)
    ext i k; /-> i : Fin 7;  k : Fin 3  ⊢ ((l • …) i).ofLp k = ((… ∘ (l • x)) i).ofLp k -/ fin_cases k <;> simp
  --> ⊢ ∫ (x : Fin 7 → Space), sc l ψ x ^ 2 = 1
  · simp only [sc,mul_pow,Real.sq_sqrt (pow_pos h 21).le]; /-> ⊢ ∫ (x : Fin 7 → Space), l ^ 21 * ψ (l • x) ^ 2 = 1 -/ exact (isc h fun x => ψ x^2).trans n
lemma se {l ψ} (h:0<l) (h1:l ≤ 1) (s:states.IsState ψ) : states.energy (sc l ψ) ≤ max 0 (70/9+l*(states.energy ψ+∫ x,NN x*ψ x^2)) := by
  have S := spl (ss h s)
  --> S : (Integrable (GG (sc l ψ)) volume → states.energy (sc l ψ) = (∫ (x : CC), GG (sc l ψ) x) + (70 / 9 - ∫ (x : CC), NN x * sc l ψ x ^ 2)) ∧ (¬Integrable (GG (sc l ψ)) volume → states.energy (sc l ψ) = 0)
  by_cases I : Integrable (GG (sc l ψ))
  swap
  --> I : ¬Integrable (GG (sc l ψ)) volume
  · rw [S.2 I]; /-> ⊢ 0 ≤ max 0 (70 / 9 + l * (states.energy ψ + ∫ (x : CC), NN x * ψ x ^ 2)) -/ exact le_max_left ..
  --> I : Integrable (GG (sc l ψ)) volume
  have d (x v) : fderiv ℝ (sc l ψ) x v=√(l^21)*(l*fderiv ℝ ψ (l • x) v) := by
    have : HasFDerivAt (sc l ψ) _ x := (((s.1.differentiable (by simp)) (l • x)).hasFDerivAt.comp x ((hasFDerivAt_id (𝕜:=ℝ) x).const_smul l)).const_mul √(l^21)
    --> this : HasFDerivAt (sc l ψ) (√(l ^ 21) • fderiv ℝ ψ (l • x) ∘SL (l • ContinuousLinearMap.id ℝ CC)) x
    rw [this.fderiv]; /-> ⊢ (√(l ^ 21) • fderiv ℝ ψ (l • x) ∘SL (l • ContinuousLinearMap.id ℝ CC)) v = … -/ simp
  have r (x) : RR x=l*RR (l • x) := by
    simp only [RR,Finset.mul_sum,Pi.smul_apply,←smul_sub,norm_smul,Real.norm_of_nonneg h.le]
    --> ⊢ ∑ i, ∑ j < i, 1 / ‖x i - x j‖ = ∑ x_1, ∑ i < x_1, l * (1 / (l * ‖x x_1 - x i‖))
    congr! 2; /-> x✝¹ : Fin 7;  a✝¹ : x✝¹ ∈ Finset.univ;  x✝ : Fin 7;  a✝ : x✝ ∈ Finset.Iio x✝¹  ⊢ 1 / ‖x x✝¹ - x x✝‖ = l * (1 / (l * ‖x x✝¹ - x x✝‖)) -/ field_simp
  have e (x) : GG (sc l ψ) x=l^22*(l*KK ψ (l • x)+RR (l • x)*ψ (l • x)^2) := by
    simp only [GG,KK,d,r x,sc,mul_pow,Real.sq_sqrt (pow_pos h 21).le,Fin.sum_univ_seven,Fin.sum_univ_three]; ring
  have k0 (x) : 0 ≤ KK ψ x := by unfold KK; /-> ⊢ 0 ≤ ∑ i, ∑ k, (fderiv ℝ ψ x) (ee i k) ^ 2 / 2 -/ positivity
  have r0 (x) : 0 ≤ RR x*ψ x^2 := by unfold RR; /-> ⊢ 0 ≤ (∑ i, ∑ j < i, 1 / ‖x i - x j‖) * ψ x ^ 2 -/ positivity
  have J : Integrable fun x => GG ψ (l • x) := by
    have m : Measurable (GG ψ) := by
      have := s.1.continuous
      --> this : Continuous ψ
      have := s.1.continuous_fderiv (by simp)
      --> this : Continuous (fderiv ℝ ψ)
      exact Measurable.add (Continuous.measurable (by unfold KK; fun_prop)) (by unfold RR; /-> ⊢ Measurable fun x => (∑ i, ∑ j < i, 1 / ‖x i - x j‖) * ψ x ^ 2 -/ fun_prop)
    refine (I.div_const (l^23)).mono' (m.comp (by fun_prop)).aestronglyMeasurable (.of_forall fun x => ?_)
    --> x : CC  ⊢ ‖GG ψ (l • x)‖ ≤ GG (sc l ψ) x / l ^ 23
    rw [e,GG,Real.norm_of_nonneg (add_nonneg (k0 _) (r0 _)),le_div_iff₀ (by positivity)]
    --> ⊢ (KK ψ (l • x) + RR (l • x) * ψ (l • x) ^ 2) * l ^ 23 ≤ l ^ 22 * (l * KK ψ (l • x) + RR (l • x) * ψ (l • x) ^ 2)
    linear_combination l^22*mul_le_mul_of_nonneg_right h1 (r0 (l • x))
  have u := integral_mono I ((J.const_mul (l^21)).const_mul l) (fun x => by
    --> x : CC  ⊢ GG (sc l ψ) x ≤ l * (l ^ 21 * GG ψ (l • x))
    rw [e]; simp only [GG]; /-> ⊢ l ^ 22 * (l * KK ψ (l • x) + RR (l • x) * ψ (l • x) ^ 2) ≤ l * (l ^ 21 * (KK ψ (l • x) + RR (l • x) * ψ (l • x) ^ 2)) -/ linear_combination l^22*mul_le_mul_of_nonneg_right h1 (k0 (l • x)))
  --> u : ∫ (x : CC), GG (sc l ψ) x ≤ ∫ (x : CC), l * (l ^ 21 * GG ψ (l • x))
  rw [integral_const_mul,isc h] at u
  --> u : ∫ (x : CC), GG (sc l ψ) x ≤ l * ∫ (x : CC), GG ψ x
  have : 0 ≤ ∫ x,NN x*sc l ψ x^2 := integral_nonneg fun x => by unfold NN; /-> x : CC  ⊢ 0 x ≤ (∑ i, (7 / ‖x i - pa‖ + 2 / ‖x i - pb‖)) * sc l ψ x ^ 2 -/ positivity
  rw [S.1 I,(spl s).1 ((integrable_comp_smul_iff volume _ h.ne').1 J)]
  --> ⊢ (∫ (x : CC), GG (sc l ψ) x) + (70 / 9 - ∫ (x : CC), NN x * sc l ψ x ^ 2) ≤ max 0 (70 / 9 + l * ((∫ (x : CC), GG ψ x) + (70 / 9 - ∫ (x : CC), NN x * ψ x ^ 2) + ∫ (x : CC), NN x * ψ x ^ 2))
  apply le_max_of_le_right; /-> ⊢ … ≤ 70 / 9 + … -/ linarith
lemma fin (B:ℝ) (b:B ≤ 0) (h:∀ ψ,states.IsState ψ → B ≤ states.energy ψ) : Claim B ∧ ¬Claim 7.7778 := by
  let S : Set ℝ := {E | ∃ ψ:Fin 4→CC→ℝ,∀ c:Fin 4→ℝ,∑ a,c a^2=1 → states.IsState (∑ a,c a • ψ a) ∧ states.energy (∑ a,c a • ψ a) ≤ E}
  change B ≤ sInf S ∧ ¬7.7778 ≤ sInf S
  rcases S.eq_empty_or_nonempty with e|n
  --> e : S = ∅
  · rw [e,Real.sInf_empty]; /-> ⊢ B ≤ 0 ∧ ¬7.7778 ≤ 0 -/ exact ⟨b,by norm_num⟩
  --> n : S.Nonempty
  have L : ∀ E∈S,B ≤ E := fun E ⟨ψ,p⟩ => by
    --> E : ℝ;  x✝ : E ∈ S;  ψ : Fin 4 → CC → ℝ
    --> p : ∀ (c : Fin 4 → ℝ), ∑ a, c a ^ 2 = 1 → states.IsState (∑ a, c a • ψ a) ∧ states.energy (∑ a, c a • ψ a) ≤ E
    --> ⊢ B ≤ E
    have := p (fun a => if a=0 then 1 else 0) (by simp)
    --> this : states.IsState (∑ a, (if a = 0 then 1 else 0) • ψ a) ∧ states.energy (∑ a, (if a = 0 then 1 else 0) • ψ a) ≤ E
    exact (h _ this.1).trans this.2
  refine ⟨le_csInf n L,?_⟩
  --> ⊢ ¬7.7778 ≤ sInf S
  obtain ⟨E,ψ,p⟩ := n
  --> E : ℝ;  ψ : Fin 4 → CC → ℝ
  --> p : ∀ (c : Fin 4 → ℝ), ∑ a, c a ^ 2 = 1 → states.IsState (∑ a, c a • ψ a) ∧ states.energy (∑ a, c a • ψ a) ≤ E
  have s (j) : states.IsState (ψ j) := by simpa using (p (fun a => if a=j then 1 else 0) (by simp)).1
  let M := E+∫ x,∑ j,NN x*ψ j x^2
  obtain ⟨l,l0,l1⟩ := exists_pos_mul_lt (a:=(0.00001:ℝ)) (by norm_num) (|M|+1)
  --> l : ℝ;  l0 : 0 < l;  l1 : (|M| + 1) * l < 1e-5
  have : 7.77779∈S := by
    refine ⟨fun a => sc l (ψ a),fun c hc => ?_⟩
    --> c : Fin 4 → ℝ;  hc : ∑ a, c a ^ 2 = 1
    --> ⊢ states.IsState (∑ a, c a • (fun a => sc l (ψ a)) a) ∧ states.energy (∑ a, c a • (fun a => sc l (ψ a)) a) ≤ 7.77779
    have e : ∑ a,c a • sc l (ψ a)=sc l (∑ a,c a • ψ a) := by
      ext x; /-> x : CC  ⊢ (∑ a, c a • sc l (ψ a)) x = sc l (∑ a, c a • ψ a) x -/ simp [sc,Finset.mul_sum,mul_left_comm]
    obtain ⟨u,v⟩ := p c hc
    --> u : states.IsState (∑ a, c a • ψ a);  v : states.energy (∑ a, c a • ψ a) ≤ E
    rw [e]; refine ⟨ss l0 u,(se l0 (by nlinarith [abs_nonneg M]) u).trans (max_le (by norm_num) ?_)⟩
    --> ⊢ 70 / 9 + l * (states.energy (∑ a, c a • ψ a) + ∫ (x : CC), NN x * (∑ a, c a • ψ a) x ^ 2) ≤ 7.77779
    have i := integral_mono (ni u) (integrable_finset_sum Finset.univ fun j _ => ni (s j)) (fun x => by
      --> x : CC  ⊢ NN x * (∑ a, c a • ψ a) x ^ 2 ≤ ∑ i, NN x * ψ i x ^ 2
      simp only [←Finset.mul_sum]
      --> ⊢ NN x * (∑ a, c a • ψ a) x ^ 2 ≤ NN x * ∑ i, ψ i x ^ 2
      refine mul_le_mul_of_nonneg_left ?_ (by unfold NN; /-> ⊢ 0 ≤ ∑ i, (7 / ‖x i - pa‖ + 2 / ‖x i - pb‖) -/ positivity)
      --> ⊢ (∑ a, c a • ψ a) x ^ 2 ≤ ∑ i, ψ i x ^ 2
      simpa [hc] using Finset.sum_mul_sq_le_sq_mul_sq Finset.univ c (ψ · x))
    --> i : ∫ (x : CC), NN x * (∑ a, c a • ψ a) x ^ 2 ≤ ∫ (x : CC), ∑ i, NN x * ψ i x ^ 2
    have := mul_le_mul_of_nonneg_left ((add_le_add v i).trans (le_abs_self M)) l0.le
    --> this : l * (states.energy (∑ a, c a • ψ a) + ∫ (x : CC), NN x * (∑ a, c a • ψ a) x ^ 2) ≤ l * |M|
    linarith
  have := csInf_le ⟨B,L⟩ this
  --> this : sInf S ≤ 7.77779
  linarith
theorem main : Facts → Claim (-131.4796) ∧ ¬Claim (7.7778) := by
  intro h
  --> h : Facts
  exact fin _ (by norm_num) (fun ψ s => low h ψ s _ (by norm_num) (by norm_num [en]))
```
